# Li₂NH₂⁺: indirect repulsion: bounds proved in Lean

## Problem

I want rigorous lower and upper bounds on the indirect, or exchange-correlation, part of the electrons' repulsion in the ground state of the ion Li₂NH₂⁺ (SMILES [Li][NH2+][Li]). That is the mean of 1/rᵢⱼ summed over the pairs of electrons, less ½ ∫∫ ρ(r) ρ(r′)/|r − r′|, where ρ is the electron density, in hartree. The Hamiltonian is the nonrelativistic Coulomb one, with fixed point nuclei, whose positions the Lean file below gives in bohr. If the lowest level is degenerate, I want the least value over its real wave functions.

## Result

The exact value is between -2053.1 and 865.42.

## The claim in Lean 4

```lean
import Mathlib

open MeasureTheory

abbrev Space := EuclideanSpace ℝ (Fin 3)

/-- `N` quantum particles: their masses, their potential energy, and a condition on their wave function. -/
structure Particles (N : ℕ) where
  mass : Fin N → ℝ
  potential : (Fin N → Space) → ℝ
  Allowed : ((Fin N → Space) → ℝ) → Prop

def Particles.IsState {N : ℕ} (S : Particles N) (ψ : (Fin N → Space) → ℝ) : Prop :=
  ContDiff ℝ (⊤ : ℕ∞) ψ ∧ HasCompactSupport ψ ∧ S.Allowed ψ ∧ ∫ x, ψ x ^ 2 = 1

noncomputable def kinetic {N : ℕ} (mass : Fin N → ℝ) (ψ : (Fin N → Space) → ℝ)
    (x : Fin N → Space) : ℝ :=
  ∑ i, ∑ k, fderiv ℝ ψ x (Pi.single i (EuclideanSpace.single k 1)) ^ 2 / (2 * mass i)

noncomputable def Particles.energy {N : ℕ} (S : Particles N) (ψ : (Fin N → Space) → ℝ) : ℝ :=
  ∫ x, (kinetic S.mass ψ x + S.potential x * ψ x ^ 2)

noncomputable def Particles.groundEnergy {N : ℕ} (S : Particles N) : ℝ :=
  sInf (S.energy '' {ψ | S.IsState ψ})

/-- The Pauli principle for electrons, of which the first `up` have spin up and the rest spin down. -/
def Pauli {N : ℕ} (up : ℕ) (ψ : (Fin N → Space) → ℝ) : Prop :=
  ∀ i j : Fin N, i ≠ j → (i.val < up ↔ j.val < up) → ∀ x, ψ (x ∘ Equiv.swap i j) = -ψ x

/-- The Coulomb energy of electrons at `x`, among nuclei given as (charge, position). -/
noncomputable def coulomb {N : ℕ} (nuclei : List (ℝ × Space)) (x : Fin N → Space) : ℝ :=
  ∑ i, ((∑ j ∈ Finset.Iio i, 1 / ‖x i - x j‖) - (nuclei.map fun n => n.1 / ‖x i - n.2‖).sum)

/-- The Coulomb repulsion of the nuclei, with each pair counted once. -/
noncomputable def nuclearRepulsion : List (ℝ × Space) → ℝ
  | [] => 0
  | n :: rest => (rest.map fun m => n.1 * m.1 / ‖n.2 - m.2‖).sum + nuclearRepulsion rest

/-- `N` electrons, `up` of them with spin up, among fixed nuclei. -/
noncomputable def molecule (N up : ℕ) (nuclei : List (ℝ × Space)) : Particles N where
  mass _ := 1
  potential x := coulomb nuclei x + nuclearRepulsion nuclei
  Allowed := Pauli up

/-- The same particles, with a further condition on their wave function. -/
def Particles.restrict {N : ℕ} (S : Particles N) (P : ((Fin N → Space) → ℝ) → Prop) : Particles N :=
  { S with Allowed := fun ψ => S.Allowed ψ ∧ P ψ }

/-- The same particles, with `V` added to their potential energy. -/
def Particles.perturb {N : ℕ} (S : Particles N) (V : (Fin N → Space) → ℝ) : Particles N :=
  { S with potential := fun x => S.potential x + V x }

/-- The energy levels, by the min-max principle. They are counted from 0, with multiplicity. -/
noncomputable def Particles.level {N : ℕ} (S : Particles N) (k : ℕ) : ℝ :=
  sInf {E | ∃ ψ : Fin (k + 1) → (Fin N → Space) → ℝ, ∀ c : Fin (k + 1) → ℝ, ∑ a, c a ^ 2 = 1 →
    S.IsState (∑ a, c a • ψ a) ∧ S.energy (∑ a, c a • ψ a) ≤ E}

noncomputable def mean {N : ℕ} (f ψ : (Fin N → Space) → ℝ) : ℝ :=
  ∫ x, f x * ψ x ^ 2

/-- The value of `A` in the ground state, or its least value if there are several: the lower limit of
`A ψ` as the energy of `ψ` tends to the lowest. -/
noncomputable def Particles.groundValue {N : ℕ} (S : Particles N) (A : ((Fin N → Space) → ℝ) → ℝ) : ℝ :=
  sSup {a | ∃ ε > 0, ∀ ψ, S.IsState ψ → S.energy ψ ≤ S.groundEnergy + ε → a ≤ A ψ}

/-- The sum of `g` of the distance over the pairs of electrons, with each pair counted once. -/
noncomputable def pairSum {N : ℕ} (g : ℝ → ℝ) (x : Fin N → Space) : ℝ :=
  ∑ i, ∑ j ∈ Finset.Iio i, g ‖x i - x j‖

/-- The classical repulsion of the electron density with itself, ½ ∫∫ ρ(r) ρ(r') / |r - r'|. -/
noncomputable def directEnergy {N : ℕ} (ψ : (Fin N → Space) → ℝ) : ℝ :=
  mean (fun x => mean (fun y => ∑ i, ∑ j, 1 / ‖x i - y j‖) ψ) ψ / 2

noncomputable def nuclei : List (ℝ × Space) :=
  [(3, !₂[-3.233, 0, -1.085]), (7, !₂[0, 0, 0.451]), (3, !₂[3.233, 0, -1.085]),
   (1, !₂[0, 1.513, 1.675]), (1, !₂[0, -1.513, 1.675])]

noncomputable def quantity : ℝ :=
  (molecule 14 7 nuclei).groundValue fun ψ => mean (pairSum fun r => 1 / r) ψ - directEnergy ψ

def Claim (bound : ℝ) : Prop :=
  bound ≤ quantity
```

No numerical facts are assumed, so `Facts` below is just `True`.

## Proof

Comments that start with `-->` or `/->` are Lean's own output: what is new in the first goal and its hypotheses before the next tactic, apart from very long entries. In them, … is a subterm that hasn't changed since that goal or hypothesis was last shown.

```lean
noncomputable section
open Filter Topology
abbrev X := Fin 14 → Space
abbrev M := molecule 14 7 nuclei
instance : (volume : Measure X).IsAddHaarMeasure := Measure.pi.isAddHaarMeasure _
def ee (i : Fin 14) (k : Fin 3) : X := Pi.single i (EuclideanSpace.single k 1)
def Q (f : X → ℝ) (c : ℝ) (i : Fin 14) (x : X) := c*f x^2+(∑ k, fderiv ℝ f x (ee i k)^2)/c
def T (f : X → ℝ) := ∫ x, kinetic (fun _ => 1) f x
variable {f : X → ℝ}
lemma ii (h : M.IsState f) {g : X → ℝ} (c : Continuous g)
    (z : ∀ x, f x=0 → fderiv ℝ f x=0 → g x=0) : Integrable g :=
  c.integrable_of_hasCompactSupport (HasCompactSupport.intro h.2.1 fun x hx =>
    z x (image_eq_zero_of_notMem_tsupport hx) (fderiv_of_notMem_tsupport ℝ hx))
lemma cd (h : M.IsState f) : Continuous (fderiv ℝ f) := h.1.continuous_fderiv (by simp)
lemma i2 (h : M.IsState f) : Integrable fun x => f x^2 :=
  ii h (h.1.continuous.pow 2) (by simp +contextual)
lemma iw (h : M.IsState f) {g : X → ℝ} (c : Continuous g) : Integrable fun x => g x*f x^2 :=
  ii h (c.mul (h.1.continuous.pow 2)) (by simp +contextual)
lemma iq (h : M.IsState f) (c i) {g : X → ℝ} (hg : Continuous g) : Integrable fun x => g x*Q f c i x := by
  have := cd h
  --> this : Continuous (fderiv ℝ f)
  have := h.1.continuous
  --> this : Continuous f
  exact ii h (by unfold Q; fun_prop) (by simp +contextual [Q])
lemma iq1 (h : M.IsState f) (c i) : Integrable (Q f c i) := by
  simpa using iq h c i (continuous_const (y:=1))
lemma ik (h : M.IsState f) : Integrable (kinetic (fun _ => 1) f) := by
  have := cd h
  --> this : Continuous (fderiv ℝ f)
  exact ii h (by unfold kinetic; fun_prop) (by simp +contextual [kinetic])
lemma sumQ (h : M.IsState f) (c) : ∑ i, ∫ x, Q f c i x = 14*c+2/c*T f := by
  rw [← integral_finset_sum _ fun i _ => iq1 h c i]
  --> ⊢ ∫ (a : X), ∑ i, Q f c i a = 14 * c + 2 / c * T f
  have this (x:X) : ∑ i, Q f c i x = 14*c*f x^2+2/c*kinetic (fun _ => 1) f x := by
    simp [Q,kinetic,ee,Finset.sum_add_distrib,← Finset.sum_div]; /-> ⊢ 14 * (c * f x ^ 2) = 14 * c * f x ^ 2 -/ ring
  --> this : ∀ (x : X), ∑ i, Q f c i x = 14 * c * f x ^ 2 + 2 / c * kinetic (fun x => 1) f x
  simp_rw [this]
  --> ⊢ ∫ (a : X), 14 * c * f a ^ 2 + 2 / c * kinetic (fun x => 1) f a = 14 * c + 2 / c * T f
  rw [integral_add ((i2 h).const_mul _) ((ik h).const_mul _),integral_const_mul,integral_const_mul,h.2.2.2,mul_one,T]
lemma ibp (h : M.IsState f) {F : X → ℝ} (c : ContDiff ℝ 1 F) (v : X) :
    ∃ g : X → ℝ, Integrable g ∧ ∫ x, g x=0 ∧ ∀ x, g x=fderiv ℝ F x v*f x^2+2*F x*f x*fderiv ℝ f x v := by
  have a : ContDiff ℝ 1 f := h.1.of_le (by simp)
  have b : ContDiff ℝ 1 (F*(f*f)) := c.mul (a.mul a)
  have s : HasCompactSupport (F*(f*f)) := h.2.1.mul_left.mul_left
  have I : Integrable fun x => fderiv ℝ (F*(f*f)) x v :=
    ((b.continuous_fderiv (by simp)).clm_apply continuous_const).integrable_of_hasCompactSupport (s.fderiv_apply ℝ v)
  refine ⟨_,I,?_,fun x => ?_⟩
  --> ⊢ ∫ (x : X), (fderiv ℝ (F * (f * f)) x) v = 0
  · have := integral_mul_fderiv_eq_neg_fderiv_mul_of_integrable (μ:=volume) (f:=fun _ : X => (1:ℝ)) (g:=F*(f*f)) (v:=v) (by simp) (I.const_mul 1) ((b.continuous.integrable_of_hasCompactSupport s).const_mul 1) (by simp) (fun x _ => b.differentiable (by simp) x)
    --> this : ∫ (x : X), 1 * (fderiv ℝ (F * (f * f)) x) v = -∫ (x : X), (fderiv ℝ (fun x => 1) x) v * (F * (f * f)) x
    simpa using this
  --> x : X  ⊢ (fderiv ℝ (F * (f * f)) x) v = (fderiv ℝ F x) v * f x ^ 2 + 2 * F x * f x * (fderiv ℝ f x) v
  · have d := (a.differentiable (by simp) x).hasFDerivAt
    --> d : HasFDerivAt f (fderiv ℝ f x) x
    rw [((c.differentiable (by simp) x).hasFDerivAt.mul (d.mul d)).fderiv]
    --> ⊢ (F x • (f x • fderiv ℝ f x + f x • fderiv ℝ f x) + (f * f) x • fderiv ℝ F x) v = …
    simp; /-> ⊢ F x * (f x * (fderiv ℝ f x) v) + F x * (f x * (fderiv ℝ f x) v) + f x * f x * (fderiv ℝ F x) v = … -/ ring
lemma ns (y : Space) : ‖y‖^2=∑ k, y k^2 := by simp [EuclideanSpace.norm_sq_eq]
lemma reg (h : M.IsState f) (i) (y : X → Space) (hy : ContDiff ℝ 1 y)
    (hl : ∀ x j (t:ℝ), y (x+t•ee i j)=y x+t•EuclideanSpace.single j 1)
    (k c e : ℝ) (hk : 0≤k) (hc : 0<c) (he : 0<e) :
    ∫ x, ‖y x‖/(‖y x‖^2+e)*f x^2 ≤ (3*k+∫ x, 1/(1+k*‖y x‖)*Q f c i x)/2 := by
  let s x := √(‖y x‖^2+e)
  have sp (x) : 0<s x := by dsimp [s]; /-> ⊢ 0 < √(‖y x‖ ^ 2 + e) -/ positivity
  have sc : ContDiff ℝ 1 s := ((hy.norm_sq ℝ).add contDiff_const).sqrt fun x => by positivity
  let F (j : Fin 3) x := y x j/(s x*(1+k*s x))
  have fc (j) : ContDiff ℝ 1 (F j) := ContDiff.div (contDiff_euclidean.1 hy j) (sc.mul (contDiff_const.add (contDiff_const.mul sc))) fun x => by have := sp x; /-> j : Fin 3;  x : X;  this : 0 < s x  ⊢ s x * (1 + k * s x) ≠ 0 -/ positivity
  have df (j x) : fderiv ℝ (F j) x (ee i j)=1/(s x*(1+k*s x))-y x j^2*((1+2*k*s x)/(s x^3*(1+k*s x)^2)) := by
    have p := sp x
    --> p : 0 < s x
    have d := hasDerivAt_id' (0:ℝ)
    --> d : HasDerivAt (fun x => x) 1 0
    have n (t:ℝ) : ‖y (x+t•ee i j)‖^2+e=‖y x‖^2+e+t*(2*y x j+t) := by
      rw [hl,ns,ns]; /-> ⊢ ∑ k, (y x + t • EuclideanSpace.single j 1).ofLp k ^ 2 + e = ∑ k, (y x).ofLp k ^ 2 + e + t * (2 * (y x).ofLp j + t) -/ fin_cases j <;> simp [Fin.sum_univ_three] <;> ring
    have ds : HasDerivAt (fun t:ℝ => s (x+t•ee i j)) (2*y x j/(2*s x)) 0 := by
      simpa [s,n] using ((d.fun_mul (d.const_add (2*y x j))).const_add (‖y x‖^2+e)).sqrt (by rw [zero_mul]; /-> ⊢ ‖y x‖ ^ 2 + e + 0 ≠ 0 -/ positivity)
    have dy : HasDerivAt (fun t:ℝ => y (x+t•ee i j) j) 1 0 := by simpa [hl] using d.const_add (y x j)
    rw [← ((fc j).differentiable (by simp) x).lineDeriv_eq_fderiv]
    --> ⊢ lineDeriv ℝ (F j) x (ee i j) = …
    refine (dy.fun_div (ds.fun_mul ((ds.const_mul k).const_add 1)) (by simp only [zero_smul,add_zero]; positivity)).deriv.trans ?_
    --> ⊢ (1 * (s (x + 0 • ee i j) * (1 + k * s (x + 0 • ee i j))) - (y (x + 0 • ee i j)).ofLp j * (2 * (y x).ofLp j / (2 * s x) * (1 + k * s (x + 0 • ee i j)) + s (x + 0 • ee i j) * (k * (2 * (y x).ofLp j / (2 * s x))))) / (s (x + 0 • ee i j) * (1 + k * s (x + 0 • ee i j))) ^ 2 = …
    simp only [zero_smul,add_zero]; field_simp; /-> ⊢ s x ^ 2 * (1 + s x * k) - (y x).ofLp j ^ 2 * (1 + s x * k + s x * k) = s x ^ 2 * (1 + s x * k) - (y x).ofLp j ^ 2 * (1 + s x * k * 2) -/ ring
  choose g gi gz ge using fun j => ibp h (fc j) (ee i j)
  --> g : Fin 3 → X → ℝ;  gi : ∀ (j : Fin 3), Integrable (g j) volume
  --> gz : ∀ (j : Fin 3), ∫ (x : X), g j x = 0
  --> ge : ∀ (j : Fin 3) (x : X), g j x = (fderiv ℝ (F j) x) (ee i j) * f x ^ 2 + 2 * F j x * f x * (fderiv ℝ f x) (ee i j)
  have yc := hy.continuous
  --> yc : Continuous y
  have A := iw h (g:=fun x => ‖y x‖/(‖y x‖^2+e)) (yc.norm.div (by fun_prop) fun x => by positivity)
  --> A : Integrable (fun x => ‖y x‖ / (‖y x‖ ^ 2 + e) * f x ^ 2) volume
  have B := iq h c i (g:=fun x => 1/(1+k*‖y x‖)) (continuous_const.div (by fun_prop) fun x => by positivity)
  --> B : Integrable (fun x => 1 / (1 + k * ‖y x‖) * Q f c i x) volume
  have C := (i2 h).const_mul (3*k)
  --> C : Integrable (fun x => 3 * k * f x ^ 2) volume
  have D := integrable_finset_sum Finset.univ fun j _ => gi j
  --> D : Integrable (fun a => ∑ i, g i a) volume
  have R := integral_mono (A.const_mul 2) ((C.add B).add D) (fun x => by
    --> x : X
    --> ⊢ 2 * (‖y x‖ / (‖y x‖ ^ 2 + e) * f x ^ 2) ≤ (((fun x => 3 * k * f x ^ 2) + fun x => 1 / (1 + k * ‖y x‖) * Q f c i x) + fun a => ∑ i, g i a) x
    simp only [Pi.add_apply,ge,df]
    --> ⊢ … ≤ 3 * k * f x ^ 2 + 1 / (1 + k * ‖y x‖) * Q f c i x + ∑ x_1, ((1 / (s x * (1 + k * s x)) - (y x).ofLp x_1 ^ 2 * ((1 + 2 * k * s x) / (s x ^ 3 * (1 + k * s x) ^ 2))) * f x ^ 2 + 2 * F x_1 x * f x * (fderiv ℝ f x) (ee i x_1))
    simp only [F,Q]
    --> ⊢ … ≤ 3 * k * f x ^ 2 + 1 / (1 + k * ‖y x‖) * (c * f x ^ 2 + (∑ k, (fderiv ℝ f x) (ee i k) ^ 2) / c) + ∑ x_1, (… + 2 * ((y x).ofLp x_1 / (s x * (1 + k * s x))) * f x * (fderiv ℝ f x) (ee i x_1))
    have p := sp x
    --> p : 0 < s x
    have q : s x^2=‖y x‖^2+e := Real.sq_sqrt (by positivity)
    have n := ns (y x)
    --> n : ‖y x‖ ^ 2 = ∑ k, (y x).ofLp k ^ 2
    have r0 := norm_nonneg (y x)
    --> r0 : 0 ≤ ‖y x‖
    rw [← q]
    --> ⊢ 2 * (‖y x‖ / s x ^ 2 * f x ^ 2) ≤ …
    generalize s x=S at p q ⊢
    --> S : ℝ;  p : 0 < S;  q : S ^ 2 = ‖y x‖ ^ 2 + e
    --> ⊢ 2 * (‖y x‖ / S ^ 2 * f x ^ 2) ≤ … + ∑ x_1, ((1 / (S * (1 + k * S)) - (y x).ofLp x_1 ^ 2 * ((1 + 2 * k * S) / (S ^ 3 * (1 + k * S) ^ 2))) * f x ^ 2 + 2 * ((y x).ofLp x_1 / (S * (1 + k * S))) * f x * (fderiv ℝ f x) (ee i x_1))
    generalize ‖y x‖=r at q n r0 ⊢
    --> r : ℝ;  q : S ^ 2 = r ^ 2 + e;  n : r ^ 2 = ∑ k, (y x).ofLp k ^ 2;  r0 : 0 ≤ r
    --> ⊢ 2 * (r / S ^ 2 * f x ^ 2) ≤ 3 * k * f x ^ 2 + 1 / (1 + k * r) * … + …
    have rs : r≤S := by nlinarith
    have a : 2*(r/S^2)≤3*k+3/(S*(1+k*S))-r^2*((1+2*k*S)/(S^3*(1+k*S)^2)) := by
      calc _ ≤ 2*(S/S^2) := by gcongr
           _ ≤ 2*(S/S^2)+k^2*S*(4+3*k*S)/(1+k*S)^2 := le_add_of_nonneg_right (by positivity)
           _ = 3*k+3/(S*(1+k*S))-S^2*((1+2*k*S)/(S^3*(1+k*S)^2)) := by field_simp; /-> ⊢ 2 * (1 + S * k) ^ 2 + S ^ 2 * k ^ 2 * (4 + S * k * 3) = 3 * (1 + S * k) * (S * k * (1 + S * k) + 1) - (1 + 2 * S * k) -/ ring
           _ ≤ _ := by gcongr
    have b : r/(S*(1+k*S))≤1/(1+k*r) := by
      rw [div_le_div_iff₀ (by positivity) (by positivity),one_mul]; /-> ⊢ r * (1 + k * r) ≤ S * (1 + k * S) -/ gcongr
    have w0 : 0<1/(1+k*r) := by positivity
    have u0 : 0<S*(1+k*S) := by positivity
    generalize 1/(1+k*r)=w at b w0 ⊢
    --> w : ℝ;  b : r / (S * (1 + k * S)) ≤ w;  w0 : 0 < w
    --> ⊢ 2 * (r / S ^ 2 * f x ^ 2) ≤ 3 * k * f x ^ 2 + w * … + …
    set u := S*(1+k*S)
    have b2 : r^2/u^2/w≤w := by rw [div_le_iff₀ w0,← div_pow,← sq]; /-> ⊢ (r / u) ^ 2 ≤ w ^ 2 -/ gcongr
    have z (a d : ℝ) : 0≤a^2/u^2/w*(c*f x^2)+2*(a/u)*f x*d+w*d^2/c := by
      have : 0≤(a*c*f x+w*d*u)^2/(u^2*w*c) := by positivity
      refine this.trans_eq ?_
      --> ⊢ (a * c * f x + w * d * u) ^ 2 / (u ^ 2 * w * c) = …
      field_simp; /-> ⊢ (a * c * f x + w * d * u) ^ 2 = a * c * f x * (a * c * f x + w * d * u * 2) + w ^ 2 * d ^ 2 * u ^ 2 -/ ring
    have zz := Finset.sum_nonneg (s:=Finset.univ) fun j _ => z (y x j) (fderiv ℝ f x (ee i j))
    --> zz : 0 ≤ ∑ i_1, ((y x).ofLp i_1 ^ 2 / u ^ 2 / w * (c * f x ^ 2) + 2 * ((y x).ofLp i_1 / u) * f x * (fderiv ℝ f x) (ee i i_1) + w * (fderiv ℝ f x) (ee i i_1) ^ 2 / c)
    have b3 := mul_le_mul_of_nonneg_right b2 (by positivity : 0≤c*f x^2)
    --> b3 : r ^ 2 / u ^ 2 / w * (c * f x ^ 2) ≤ w * (c * f x ^ 2)
    simp only [n,Fin.sum_univ_three] at a b3 zz ⊢
    --> a : 2 * (r / S ^ 2) ≤ 3 * k + 3 / u - ((y x).ofLp 0 ^ 2 + (y x).ofLp 1 ^ 2 + (y x).ofLp 2 ^ 2) * …
    --> b3 : ((y x).ofLp 0 ^ 2 + (y x).ofLp 1 ^ 2 + (y x).ofLp 2 ^ 2) / u ^ 2 / w * (c * f x ^ 2) ≤ w * (c * f x ^ 2)
    --> ⊢ (long)
    simp only [u] at a b3 zz ⊢
    --> a : 2 * (r / S ^ 2) ≤ 3 * k + 3 / (S * (1 + k * S)) - …
    --> b3 : … / (S * (1 + k * S)) ^ 2 / w * (c * f x ^ 2) ≤ w * (c * f x ^ 2)  ⊢ (long)
    linear_combination zz+b3+mul_le_mul_of_nonneg_right a (sq_nonneg (f x)))
  --> R : ∫ (x : X), 2 * (‖y x‖ / (‖y x‖ ^ 2 + e) * f x ^ 2) ≤ ∫ (x : X), (((fun x => 3 * k * f x ^ 2) + fun x => 1 / (1 + k * ‖y x‖) * Q f c i x) + fun a => ∑ i, g i a) x
  rw [integral_add' (C.add B) D,integral_add' C B,integral_finset_sum _ fun j _ => gi j] at R
  --> R : … ≤ ((∫ (a : X), 3 * k * f a ^ 2) + ∫ (a : X), 1 / (1 + k * ‖y a‖) * Q f c i a) + ∑ i, ∫ (a : X), g i a ∂volume
  simp only [integral_const_mul,gz,h.2.2.2,Finset.sum_const_zero] at R
  --> R : 2 * ∫ (a : X), ‖y a‖ / (‖y a‖ ^ 2 + e) * f a ^ 2 ≤ (3 * k * 1 + …) + 0
  linarith
def Bd (f g : X → ℝ) (b : ℝ) := Integrable (fun x => g x*f x^2) ∧ mean g f≤b
lemma hyd (h : M.IsState f) (i) (y : X → Space) (hy : ContDiff ℝ 1 y)
    (hl : ∀ x j (t:ℝ), y (x+t•ee i j)=y x+t•EuclideanSpace.single j 1)
    (k c : ℝ) (hk : 0≤k) (hc : 0<c) :
    Bd f (fun x => 1/‖y x‖) ((3*k+∫ x, 1/(1+k*‖y x‖)*Q f c i x)/2) := by
  have yc := hy.continuous
  --> yc : Continuous y
  have fc := h.1.continuous
  --> fc : Continuous f
  let G (n:ℕ) x := ‖y x‖/(‖y x‖^2+1/(n+1))*f x^2
  have I (n) : Integrable (G n) := iw h (yc.norm.div (by fun_prop) fun x => by positivity)
  have L (x) : Tendsto (G · x) atTop (𝓝 (1/‖y x‖*f x^2)) := by
    by_cases z : ‖y x‖=0
    --> z : ‖y x‖ = 0
    · simp [G,z]
    --> z : ¬‖y x‖ = 0
    rw [show 1/‖y x‖=‖y x‖/(‖y x‖^2+0) by rw [add_zero]; /-> ⊢ 1 / ‖y x‖ = ‖y x‖ / ‖y x‖ ^ 2 -/ field_simp]
    --> ⊢ Tendsto (fun x_1 => G x_1 x) atTop (𝓝 (‖y x‖ / (‖y x‖ ^ 2 + 0) * f x ^ 2))
    exact (tendsto_const_nhds.div (tendsto_one_div_add_atTop_nhds_zero_nat.const_add _) (by positivity)).mul_const _
  have R : ∫⁻ x, ENNReal.ofReal (1/‖y x‖*f x^2) ≤ .ofReal ((3*k+∫ x, 1/(1+k*‖y x‖)*Q f c i x)/2) := by
    refine le_of_tendsto' (lintegral_tendsto_of_tendsto_of_monotone (fun n => (I n).aemeasurable.ennreal_ofReal) (.of_forall fun x a b ab => by dsimp only [G]; gcongr) (.of_forall fun x => ENNReal.tendsto_ofReal (L x))) fun n => ?_
    --> n : ℕ
    --> ⊢ ∫⁻ (x : X), ENNReal.ofReal (G n x) ≤ ENNReal.ofReal ((3 * k + ∫ (x : X), 1 / (1 + k * ‖y x‖) * Q f c i x) / 2)
    rw [← ofReal_integral_eq_lintegral_ofReal (I n) (.of_forall fun x => by dsimp [G]; /-> x : X  ⊢ 0 ≤ ‖y x‖ / (‖y x‖ ^ 2 + 1 / (↑n + 1)) * f x ^ 2 -/ positivity)]
    --> ⊢ ENNReal.ofReal (∫ (x : X), G n x) ≤ ENNReal.ofReal ((3 * k + ∫ (x : X), 1 / (1 + k * ‖y x‖) * Q f c i x) / 2)
    exact ENNReal.ofReal_le_ofReal (reg h i y hy hl k c _ hk hc (by positivity))
  have p : 0≤ᵐ[volume] fun x => 1/‖y x‖*f x^2 := .of_forall fun x => by dsimp; /-> x : X  ⊢ 0 ≤ 1 / ‖y x‖ * f x ^ 2 -/ positivity
  have J : Integrable fun x => 1/‖y x‖*f x^2 := ⟨Measurable.aestronglyMeasurable (by fun_prop),(hasFiniteIntegral_iff_ofReal p).2 (R.trans_lt ENNReal.ofReal_lt_top)⟩
  rw [← ofReal_integral_eq_lintegral_ofReal J p,ENNReal.ofReal_le_ofReal_iff (by unfold Q; positivity)] at R
  --> R : ∫ (x : X), 1 / ‖y x‖ * f x ^ 2 ≤ (3 * k + ∫ (x : X), 1 / (1 + k * ‖y x‖) * Q f c i x) / 2
  exact ⟨J,R⟩
lemma hyd1 (h : M.IsState f) (i) (a : Space) (k c : ℝ) (hk : 0≤k) (hc : 0<c) :
    Bd f (fun x => 1/‖x i-a‖) ((3*k+∫ x, 1/(1+k*‖x i-a‖)*Q f c i x)/2) :=
  hyd h i (fun x => x i-a) (by fun_prop) (by intros; simp [ee]; abel) k c hk hc
lemma bs {n} {g : Fin n → X → ℝ} {b : Fin n → ℝ} (h : ∀ i, Bd f (g i) (b i)) : Bd f (fun x => ∑ i,g i x) (∑ i,b i) := by
  simp only [Bd,mean,Finset.sum_mul]
  --> ⊢ Integrable (fun x => ∑ i, g i x * f x ^ 2) volume ∧ ∫ (x : Fin 14 → Space), ∑ i, g i x * f x ^ 2 ≤ ∑ i, b i
  rw [integral_finset_sum _ fun i _ => (h i).1]
  --> ⊢ Integrable (fun x => ∑ i, g i x * f x ^ 2) volume ∧ ∑ i, ∫ (a : X), g i a * f a ^ 2 ≤ ∑ i, b i
  exact ⟨integrable_finset_sum _ fun i _ => (h i).1,Finset.sum_le_sum fun i _ => (h i).2⟩
def Z : Fin 5 → ℝ := ![3,7,3,1,1]
def P : Fin 5 → Space := ![!₂[-3.233,0,-1.085],!₂[0,0,0.451],!₂[3.233,0,-1.085],!₂[0,1.513,1.675],!₂[0,-1.513,1.675]]
lemma geo (x : Space) : ∑ a, Z a*(1/(1+0.6*‖x-P a‖))≤9.83 := by
  have t (a b) (d:ℝ) (h : d^2≤∑ k,(P a-P b) k^2) : d≤‖x-P a‖+‖x-P b‖ := by
    rw [← ns] at h
    --> h : d ^ 2 ≤ ‖P a - P b‖ ^ 2
    have := dist_triangle_left (P a) (P b) x
    --> this : dist (P a) (P b) ≤ dist x (P a) + dist x (P b)
    simp only [dist_eq_norm] at this
    --> this : ‖P a - P b‖ ≤ ‖x - P a‖ + ‖x - P b‖
    nlinarith [norm_nonneg (P a-P b)]
  have a := t 1 0 3.579 (by simp [P,Fin.sum_univ_three]; /-> ⊢ 3.579 ^ 2 ≤ 3.233 ^ 2 + (0.451 + 1.085) ^ 2 -/ norm_num)
  --> a : 3.579 ≤ ‖x - P 1‖ + ‖x - P 0‖
  have b := t 1 2 3.579 (by simp [P,Fin.sum_univ_three]; norm_num)
  --> b : 3.579 ≤ ‖x - P 1‖ + ‖x - P 2‖
  have c := t 1 3 1.946 (by simp [P,Fin.sum_univ_three]; /-> ⊢ 1.946 ^ 2 ≤ 1.513 ^ 2 + (0.451 - 1.675) ^ 2 -/ norm_num)
  --> c : 1.946 ≤ ‖x - P 1‖ + ‖x - P 3‖
  have d := t 1 4 1.946 (by simp [P,Fin.sum_univ_three]; norm_num)
  --> d : 1.946 ≤ ‖x - P 1‖ + ‖x - P 4‖
  have e := t 0 2 6.4 (by simp [P,Fin.sum_univ_three]; /-> ⊢ 6.4 ^ 2 ≤ (-3.233 - 3.233) ^ 2 -/ norm_num)
  --> e : 6.4 ≤ ‖x - P 0‖ + ‖x - P 2‖
  have p (a) := norm_nonneg (x-P a)
  --> p : ∀ (a : Fin 5), 0 ≤ ‖x - P a‖
  let w a := 1/(1+0.6*‖x-P a‖)
  suffices 3*w 0+7*w 1+3*w 2+w 3+w 4≤9.83 by simpa [w,Z,Fin.sum_univ_five] using this
  have u (a) (l v:ℝ) (h:0≤l) (g:l≤‖x-P a‖) (k:1≤v*(1+0.6*l)) : w a≤v :=
    le_trans (by dsimp only [w]; gcongr) ((div_le_iff₀ (by positivity)).2 k)
  have r0 := p 1
  --> r0 : 0 ≤ ‖x - P 1‖
  set r := ‖x-P 1‖
  rcases le_total r 1.946 with h|h
  --> h : r ≤ 1.946
  · have m := mul_nonneg r0 (sub_nonneg.2 h)
    --> m : 0 ≤ r * (1.946 - r)
    have A := u 1 r (1-0.27*r) r0 le_rfl (by nlinarith)
    --> A : w 1 ≤ 1 - 0.27 * r
    have B (j) (g) := u j (3.579-r) (0.3178+0.1*r) (by linarith) g (by nlinarith)
    --> B : ∀ (j : Fin 5), 3.579 - r ≤ ‖x - P j‖ → w j ≤ 0.3178 + 0.1 * r
    have C (j) (g) := u j (1.946-r) (0.4614+0.3*r) (by linarith) g (by nlinarith)
    --> C : ∀ (j : Fin 5), 1.946 - r ≤ ‖x - P j‖ → w j ≤ 0.4614 + 0.3 * r
    linarith [B 0 (by linarith),B 2 (by linarith),C 3 (by linarith),C 4 (by linarith)]
  --> h : 1.946 ≤ r
  · have A := u 1 1.946 0.47 (by norm_num) h (by norm_num)
    --> A : w 1 ≤ 0.47
    have B (j) := u j 0 1 le_rfl (p j) (by norm_num)
    --> B : ∀ (j : Fin 5), w j ≤ 1
    have C (j) (g) := u j 3.2 0.35 (by norm_num) g (by norm_num)
    --> C : ∀ (j : Fin 5), 3.2 ≤ ‖x - P j‖ → w j ≤ 0.35
    rcases le_total 3.2 ‖x-P 0‖ with g|g
    --> g : 3.2 ≤ ‖x - P 0‖
    · linarith [C 0 g,B 2,B 3,B 4]
    --> g : ‖x - P 0‖ ≤ 3.2
    · linarith [C 2 (by linarith),B 0,B 3,B 4]
def U (x : X) := ∑ i, ∑ a, Z a*(1/‖x i-P a‖)
abbrev W : X → ℝ := pairSum fun r => 1/r
lemma bu (h : M.IsState f) (c:ℝ) (hc:0<c) : Bd f U (189+4.915*(14*c+2/c*T f)) := by
  have A (i) : Bd f (fun x => ∑ a,Z a*(1/‖x i-P a‖)) (13.5+4.915*∫ x,Q f c i x) := by
    have B (a) : Bd f (fun x => Z a*(1/‖x i-P a‖)) (Z a*((3*0.6+∫ x,1/(1+0.6*‖x i-P a‖)*Q f c i x)/2)) := by
      have H := hyd1 h i (P a) 0.6 c (by norm_num) hc
      --> H : Bd f (fun x => 1 / ‖x i - P a‖) ((3 * 0.6 + ∫ (x : X), 1 / (1 + 0.6 * ‖x i - P a‖) * Q f c i x) / 2)
      simp only [Bd,mean,mul_assoc,integral_const_mul]
      --> ⊢ Integrable (fun x => Z a * (1 / ‖x i - P a‖ * f x ^ 2)) volume ∧ Z a * ∫ (a_1 : Fin 14 → Space), 1 / ‖a_1 i - P a‖ * f a_1 ^ 2 ≤ Z a * …
      exact ⟨H.1.const_mul _,mul_le_mul_of_nonneg_left H.2 (by fin_cases a <;> simp [Z])⟩
    refine ⟨(bs B).1,(bs B).2.trans ?_⟩
    --> ⊢ ∑ i_1, Z i_1 * ((3 * 0.6 + ∫ (x : X), 1 / (1 + 0.6 * ‖x i - P i_1‖) * Q f c i x) / 2) ≤ 13.5 + 4.915 * ∫ (x : X), Q f c i x
    have I (a) := (iq h c i (g:=fun x => 1/(1+0.6*‖x i-P a‖)) (continuous_const.div (by fun_prop) fun x => by positivity)).const_mul (Z a)
    --> I : ∀ (a : Fin 5), Integrable (fun x => Z a * (1 / (1 + 0.6 * ‖x i - P a‖) * Q f c i x)) volume
    have R := integral_mono (integrable_finset_sum Finset.univ fun a _ => I a) ((iq1 h c i).const_mul 9.83) (fun x => by
      --> x : X  ⊢ ∑ i_1, Z i_1 * (1 / (1 + 0.6 * ‖x i - P i_1‖) * Q f c i x) ≤ 9.83 * Q f c i x
      simp only [← mul_assoc,← Finset.sum_mul]
      --> ⊢ (∑ i_1, Z i_1 * (1 / (1 + 0.6 * ‖x i - P i_1‖))) * Q f c i x ≤ 9.83 * Q f c i x
      exact mul_le_mul_of_nonneg_right (geo _) (by unfold Q; /-> ⊢ 0 ≤ c * f x ^ 2 + (∑ k, (fderiv ℝ f x) (ee i k) ^ 2) / c -/ positivity))
    --> R : ∫ (x : X), ∑ i_1, Z i_1 * (1 / (1 + 0.6 * ‖x i - P i_1‖) * Q f c i x) ≤ ∫ (x : X), 9.83 * Q f c i x
    rw [integral_finset_sum _ fun a _ => I a] at R
    --> R : ∑ i_1, ∫ (a : X), Z i_1 * (1 / (1 + 0.6 * ‖a i - P i_1‖) * Q f c i a) ≤ ∫ (x : X), 9.83 * Q f c i x
    simp [integral_const_mul,Fin.sum_univ_five,Z] at R ⊢
    --> R : ((((3 * ∫ (a : X), (1 + 0.6 * ‖a i - P 0‖)⁻¹ * Q f c i a) + 7 * ∫ (a : X), (1 + 0.6 * ‖a i - P 1‖)⁻¹ * Q f c i a) + 3 * ∫ (a : X), (1 + 0.6 * ‖a i - P 2‖)⁻¹ * Q f c i a) + ∫ (a : X), (1 + 0.6 * ‖a i - P 3‖)⁻¹ * Q f c i a) + ∫ (a : X), (1 + 0.6 * ‖a i - P 4‖)⁻¹ * Q f c i a ≤ 9.83 * ∫ (a : X), Q f c i a
    --> ⊢ 3 * ((3 * 0.6 + ∫ (x : X), (1 + 0.6 * ‖x i - P 0‖)⁻¹ * Q f c i x) / 2) + 7 * ((3 * 0.6 + ∫ (x : X), (1 + 0.6 * ‖x i - P 1‖)⁻¹ * Q f c i x) / 2) + 3 * ((3 * 0.6 + ∫ (x : X), (1 + 0.6 * ‖x i - P 2‖)⁻¹ * Q f c i x) / 2) + (3 * 0.6 + ∫ (x : X), (1 + 0.6 * ‖x i - P 3‖)⁻¹ * Q f c i x) / 2 + (3 * 0.6 + ∫ (x : X), (1 + 0.6 * ‖x i - P 4‖)⁻¹ * Q f c i x) / 2 ≤ 13.5 + 4.915 * ∫ (x : X), Q f c i x
    linarith
  refine ⟨(bs A).1,(bs A).2.trans ?_⟩
  --> ⊢ ∑ i, (13.5 + 4.915 * ∫ (x : X), Q f c i x) ≤ 189 + 4.915 * (14 * c + 2 / c * T f)
  rw [Finset.sum_add_distrib,← Finset.mul_sum,sumQ h]; /-> ⊢ ∑ x, 13.5 + 4.915 * (14 * c + 2 / c * T f) ≤ 189 + 4.915 * (14 * c + 2 / c * T f) -/ norm_num
lemma wi (h : M.IsState f) : Integrable fun x => W x*f x^2 := by
  simp only [W,pairSum,Finset.sum_mul]
  --> ⊢ Integrable (fun x => ∑ x_1, ∑ i < x_1, 1 / ‖x x_1 - x i‖ * f x ^ 2) volume
  refine integrable_finset_sum _ fun i _ => integrable_finset_sum _ fun j hj => ?_
  --> i : Fin 14;  x✝ : i ∈ Finset.univ;  j : Fin 14;  hj : j ∈ Finset.Iio i
  --> ⊢ Integrable (fun x => 1 / ‖x i - x j‖ * f x ^ 2) volume
  have n := (Finset.mem_Iio.1 hj).ne
  --> n : j ≠ i
  exact (hyd h i (fun x => x i-x j) (by fun_prop) (by intros; simp [ee,n]; abel) 0 1 le_rfl one_pos).1
lemma en (h : M.IsState f) : M.energy f=T f+mean W f-mean U f+nuclearRepulsion nuclei := by
  have p (x:X) : coulomb nuclei x=W x-U x := by
    simp only [coulomb,W,pairSum,U,← Finset.sum_sub_distrib]
    --> ⊢ ∑ i, (∑ j < i, 1 / ‖x i - x j‖ - (List.map (fun n => n.1 / ‖x i - n.2‖) nuclei).sum) = ∑ x_1, (∑ x_2 < x_1, 1 / ‖x x_1 - x x_2‖ - ∑ a, Z a * (1 / ‖x x_1 - P a‖))
    refine Finset.sum_congr rfl fun i _ => ?_
    --> i : Fin 14;  x✝ : i ∈ Finset.univ
    --> ⊢ ∑ j < i, 1 / ‖x i - x j‖ - … = ∑ x_1 < i, 1 / ‖x i - x x_1‖ - ∑ a, Z a * (1 / ‖x i - P a‖)
    simp [nuclei,Z,P,Fin.sum_univ_five,div_eq_mul_inv,add_assoc]
  have A := (ik h).add (wi h)
  --> A : Integrable (kinetic (fun x => 1) f + fun x => W x * f x ^ 2) volume
  have B := (bu h 1 one_pos).1
  --> B : Integrable (fun x => U x * f x ^ 2) volume
  have R := integral_add' (A.sub B) ((i2 h).const_mul (nuclearRepulsion nuclei))
  --> R : ∫ (a : Fin 14 → Space), (((kinetic (fun x => 1) f + fun x => W x * f x ^ 2) - fun x => U x * f x ^ 2) + fun x => nuclearRepulsion nuclei * f x ^ 2) a = (∫ (a : Fin 14 → Space), ((kinetic (fun x => 1) f + fun x => W x * f x ^ 2) - fun x => U x * f x ^ 2) a) + ∫ (a : Fin 14 → Space), nuclearRepulsion nuclei * f a ^ 2
  rw [integral_sub' A B,integral_add' (ik h) (wi h),integral_const_mul,h.2.2.2,mul_one] at R
  --> R : … = (((∫ (a : Fin 14 → Space), kinetic (fun x => 1) f a) + ∫ (a : Fin 14 → Space), W a * f a ^ 2) - ∫ (a : Fin 14 → Space), U a * f a ^ 2) + nuclearRepulsion nuclei
  refine Eq.trans (integral_congr_ae (.of_forall fun x => ?_)) R
  --> x : Fin 14 → Space
  --> ⊢ (fun x => kinetic M.mass f x + M.potential x * f x ^ 2) x = (((kinetic (fun x => 1) f + fun x => W x * f x ^ 2) - fun x => U x * f x ^ 2) + fun x => nuclearRepulsion nuclei * f x ^ 2) x
  simp only [M,molecule,p,Pi.add_apply,Pi.sub_apply]; /-> ⊢ kinetic (fun x => 1) f x + (W x - U x + nuclearRepulsion nuclei) * f x ^ 2 = kinetic (fun x => 1) f x + W x * f x ^ 2 - U x * f x ^ 2 + nuclearRepulsion nuclei * f x ^ 2 -/ ring
lemma db (h : M.IsState f) : directEnergy f≤3.5*(14*21+2/21*T f) := by
  have A (x:X) : mean (fun y => ∑ i,∑ j,1/‖x i-y j‖) f≤7*(14*21+2/21*T f) := by
    have := (bs fun i => bs fun j => hyd1 h j (x i) 0 21 le_rfl (by norm_num)).2
    --> this : mean (fun x_1 => ∑ i, ∑ i_1, 1 / ‖x_1 i_1 - x i‖) f ≤ ∑ i, ∑ i_1, (3 * 0 + ∫ (x_1 : X), 1 / (1 + 0 * ‖x_1 i_1 - x i‖) * Q f 21 i_1 x_1) / 2
    simp_rw [norm_sub_rev (x _)]
    --> ⊢ mean (fun y => ∑ x_1, ∑ x_2, 1 / ‖y x_2 - x x_1‖) f ≤ 7 * (14 * 21 + 2 / 21 * T f)
    refine this.trans ?_
    --> ⊢ ∑ i, ∑ i_1, (3 * 0 + ∫ (x_1 : X), 1 / (1 + 0 * ‖x_1 i_1 - x i‖) * Q f 21 i_1 x_1) / 2 ≤ 7 * (14 * 21 + 2 / 21 * T f)
    simp [← Finset.sum_div,sumQ h]; /-> ⊢ 14 * ((14 * 21 + 2 / 21 * T f) / 2) ≤ 7 * (14 * 21 + 2 / 21 * T f) -/ linarith
  have R := integral_mono_of_nonneg (.of_forall fun x => by simp only [mean,Pi.zero_apply]; positivity) ((i2 h).const_mul _) (.of_forall fun x => mul_le_mul_of_nonneg_right (A x) (sq_nonneg (f x)))
  --> R : ∫ (a : X), mean (fun y => ∑ i, ∑ j, 1 / ‖a i - y j‖) f * f a ^ 2 ≤ ∫ (a : X), 7 * (14 * 21 + 2 / 21 * T f) * f a ^ 2
  rw [integral_const_mul,h.2.2.2] at R
  --> R : ∫ (a : X), mean (fun y => ∑ i, ∑ j, 1 / ‖a i - y j‖) f * f a ^ 2 ≤ 7 * (14 * 21 + 2 / 21 * T f) * 1
  rw [directEnergy,mean]; /-> ⊢ (∫ (x : Fin 14 → Space), mean (fun y => ∑ i, ∑ j, 1 / ‖x i - y j‖) f * f x ^ 2) / 2 ≤ 3.5 * (14 * 21 + 2 / 21 * T f) -/ linarith
lemma ex : ∃ f, M.IsState f := by
  let p : X := fun i => EuclideanSpace.single 0 (i.val:ℝ)
  let b : ContDiffBump (0:Space) := ⟨‖p‖+1,‖p‖+2,by positivity,by linarith⟩
  let g (x:X) := (Matrix.vandermonde fun i => x i 0).det*∏ i,b (x i)
  have c : ContDiff ℝ (⊤:ℕ∞) g := by
    simp only [g,Matrix.det_vandermonde]
    --> ⊢ ContDiff ℝ ↑⊤ fun x => (∏ i, ∏ j > i, ((x j).ofLp 0 - (x i).ofLp 0)) * ∏ i, ↑b (x i)
    exact (contDiff_prod fun i _ => contDiff_prod fun j _ => by fun_prop).mul (contDiff_prod fun i _ => b.contDiff.comp (by fun_prop))
  have s : HasCompactSupport g := by
    refine .intro (isCompact_univ_pi fun _ => b.hasCompactSupport) fun x hx => ?_
    --> x : X;  hx : x ∉ Set.univ.pi fun x => tsupport ↑b  ⊢ g x = 0
    simp only [Set.mem_univ_pi,not_forall] at hx
    --> hx : ∃ x_1, x x_1 ∉ tsupport ↑b
    obtain ⟨i,hi⟩ := hx
    --> i : Fin 14;  hi : x i ∉ tsupport ↑b
    exact mul_eq_zero_of_right _ (Finset.prod_eq_zero (Finset.mem_univ i) (image_eq_zero_of_notMem_tsupport hi))
  have n : g p≠0 := by
    refine mul_ne_zero (Matrix.det_vandermonde_ne_zero_iff.2 fun i j h => by simpa [p,Fin.ext_iff] using h) (Finset.prod_ne_zero_iff.2 fun i _ => ?_)
    --> i : Fin 14;  x✝ : i ∈ Finset.univ  ⊢ ↑b (p i) ≠ 0
    rw [b.one_of_mem_closedBall (mem_closedBall_zero_iff.2 ((norm_le_pi_norm p i).trans (by simp [b])))]; /-> ⊢ 1 ≠ 0 -/ simp
  have a (i j) (h:i≠j) (x:X) : g (x∘Equiv.swap i j)= -g x := by
    have := Matrix.det_permute (Equiv.swap i j) (Matrix.vandermonde fun i => x i 0)
    --> this : ((Matrix.vandermonde fun i => (x i).ofLp 0).submatrix (⇑(Equiv.swap i j)) id).det = ↑↑(Equiv.Perm.sign (Equiv.swap i j)) * (Matrix.vandermonde fun i => (x i).ofLp 0).det
    have e : (Matrix.vandermonde fun k => x (Equiv.swap i j k) 0)=(Matrix.vandermonde fun i => x i 0).submatrix (Equiv.swap i j) id := rfl
    simp only [g,Function.comp]
    --> ⊢ (Matrix.vandermonde fun i_1 => (x ((Equiv.swap i j) i_1)).ofLp 0).det * ∏ x_1, ↑b (x ((Equiv.swap i j) x_1)) = -((Matrix.vandermonde fun i => (x i).ofLp 0).det * ∏ i, ↑b (x i))
    rw [e,this,Equiv.prod_comp (Equiv.swap i j) fun i => b (x i),Equiv.Perm.sign_swap h]; /-> ⊢ ↑↑(-1) * … * ∏ i, ↑b (x i) = -((Matrix.vandermonde fun i => (x i).ofLp 0).det * ∏ i, ↑b (x i)) -/ simp
  clear_value g
  have I : 0<∫ x,g x^2 := by
    simp only [sq]
    --> ⊢ 0 < ∫ (x : X), g x * g x
    exact (c.continuous.mul c.continuous).integral_pos_of_hasCompactSupport_nonneg_nonzero s.mul_left (fun x => mul_self_nonneg _) (mul_ne_zero n n)
  refine ⟨fun x => (√(∫ x,g x^2))⁻¹*g x,contDiff_const.mul c,s.mul_left,fun i j h _ x => by simp [a i j h],?_⟩
  --> ⊢ ∫ (x : Fin 14 → Space), (fun x => (√(∫ (x : X), g x ^ 2))⁻¹ * g x) x ^ 2 = 1
  simp [mul_pow,integral_const_mul,I.le,I.ne']
lemma scale (h : M.IsState f) (l:ℝ) (hl:0<l) : ∃ g,M.IsState g ∧ T g=l^2*T f ∧ mean W g=l*mean W f := by
  obtain ⟨a,ha⟩ : ∃ a:ℝ,a^2=l^42 := ⟨l^21,by ring⟩
  have S (g:X → ℝ) : ∫ x,a^2*g (l•x)=∫ x,g x := by
    rw [integral_const_mul,Measure.integral_comp_smul,show Module.finrank ℝ X=42 by simp [Module.finrank_pi_fintype],abs_of_pos (by positivity),ha,smul_eq_mul]; /-> ⊢ l ^ 42 * ((l ^ 42)⁻¹ * ∫ (x : X), g x) = ∫ (x : X), g x -/ field_simp
  refine ⟨fun x => a*f (l•x),⟨contDiff_const.mul (h.1.comp (by fun_prop)),(h.2.1.comp_smul hl.ne').mul_left,fun i j n u x => ?_,?_⟩,?_,?_⟩
  --> i j : Fin 14;  n : i ≠ j;  u : ↑i < 7 ↔ ↑j < 7;  x : Fin 14 → Space
  --> ⊢ (fun x => a * f (l • x)) (x ∘ ⇑(Equiv.swap i j)) = -(fun x => a * f (l • x)) x
  · exact (congrArg (a*·) (h.2.2.1 i j n u (l•x))).trans (mul_neg _ _)
  --> ⊢ ∫ (x : Fin 14 → Space), (fun x => a * f (l • x)) x ^ 2 = 1
  · simp only [mul_pow]; /-> ⊢ ∫ (x : Fin 14 → Space), a ^ 2 * f (l • x) ^ 2 = 1 -/ exact (S _).trans h.2.2.2
  --> ⊢ (T fun x => a * f (l • x)) = l ^ 2 * T f
  · have d (x v:X) : fderiv ℝ (fun x => a*f (l•x)) x v=a*(l*fderiv ℝ f (l•x) v) := by
      have := (((h.1.differentiable (by simp) (l•x)).hasFDerivAt.comp x ((hasFDerivAt_id (𝕜:=ℝ) x).const_smul l)).const_mul a).fderiv
      --> this : fderiv ℝ (fun y => a * (f ∘ HSMul.hSMul l) y) x = a • fderiv ℝ f (l • x) ∘SL (l • ContinuousLinearMap.id ℝ X)
      simp only [Function.comp_apply] at this; rw [this]; /-> this : fderiv ℝ (fun y => a * f (l • y)) x = a • fderiv ℝ f (l • x) ∘SL (l • ContinuousLinearMap.id ℝ X)  ⊢ (a • fderiv ℝ f (l • x) ∘SL (l • ContinuousLinearMap.id ℝ X)) v = a * (l * (fderiv ℝ f (l • x)) v) -/ simp
    rw [T,T,← S (kinetic _ f),← integral_const_mul]
    --> ⊢ ∫ (x : Fin 14 → Space), kinetic (fun x => 1) (fun x => a * f (l • x)) x = ∫ (a_1 : X), l ^ 2 * (a ^ 2 * kinetic (fun x => 1) f (l • a_1))
    refine integral_congr_ae (.of_forall fun x => ?_)
    --> x : Fin 14 → Space  ⊢ … = (fun a_1 => …) x
    simp only [kinetic,d,mul_pow,← Finset.sum_div,← Finset.mul_sum]; /-> ⊢ a ^ 2 * (l ^ 2 * ∑ i, ∑ i_1, (fderiv ℝ f (l • x)) (Pi.single i (EuclideanSpace.single i_1 1)) ^ 2) / (2 * 1) = l ^ 2 * (a ^ 2 * ((∑ i, ∑ i_1, (fderiv ℝ f (l • x)) (Pi.single i (EuclideanSpace.single i_1 1)) ^ 2) / (2 * 1))) -/ ring
  --> ⊢ (mean W fun x => a * f (l • x)) = l * mean W f
  · rw [mean,mean,← S fun x => W x*f x^2,← integral_const_mul]
    --> ⊢ ∫ (x : Fin 14 → Space), W x * (a * f (l • x)) ^ 2 = ∫ (a_1 : X), l * (a ^ 2 * (W (l • a_1) * f (l • a_1) ^ 2))
    refine integral_congr_ae (.of_forall fun x => ?_)
    --> x : Fin 14 → Space
    --> ⊢ (fun x => W x * (a * f (l • x)) ^ 2) x = (fun a_1 => l * (a ^ 2 * (W (l • a_1) * f (l • a_1) ^ 2))) x
    have : W (l•x)=W x*l⁻¹ := by simp [W,pairSum,← smul_sub,norm_smul,abs_of_pos hl,Finset.sum_mul]
    dsimp only; rw [this]; /-> ⊢ W x * (a * f (l • x)) ^ 2 = l * (a ^ 2 * (W x * l⁻¹ * f (l • x) ^ 2)) -/ field_simp
lemma w0 (f) : 0≤ mean W f := by unfold mean W pairSum; /-> ⊢ 0 ≤ ∫ (x : Fin 14 → Space), (∑ i, ∑ j < i, (fun r => 1 / r) ‖x i - x j‖) * f x ^ 2 -/ positivity
lemma gr : M.groundEnergy≤nuclearRepulsion nuclei+0.001 := by
  obtain ⟨f,h⟩ := ex
  --> f : (Fin 14 → Space) → ℝ;  h : M.IsState f
  have c : Continuous fun l:ℝ => l^2*T f+l*mean W f := by fun_prop
  obtain ⟨l,p,q⟩ := ((c.tendsto 0).eventually_lt_const (u:=0.001) (by norm_num)).exists_gt
  --> l : ℝ;  p : 0 < l;  q : l ^ 2 * T f + l * mean W f < 1e-3
  obtain ⟨g,G,a,b⟩ := scale h l p
  --> g : (Fin 14 → Space) → ℝ;  G : M.IsState g;  a : T g = l ^ 2 * T f;  b : mean W g = l * mean W f
  have : M.groundEnergy≤M.energy g := csInf_le ⟨nuclearRepulsion nuclei-1000,by
    --> ⊢ nuclearRepulsion nuclei - 1000 ∈ lowerBounds (M.energy '' {ψ | M.IsState ψ})
    rintro _ ⟨u,H,rfl⟩
    --> u : (Fin 14 → Space) → ℝ;  H : u ∈ {ψ | M.IsState ψ}  ⊢ nuclearRepulsion nuclei - 1000 ≤ M.energy u
    linarith [w0 u,en H,(bu H 9.83 (by norm_num)).2]⟩ ⟨g,G,rfl⟩
  have z (a) : 0≤Z a := by fin_cases a <;> simp [Z]
  have : 0≤ mean U g := integral_nonneg fun x => mul_nonneg (Finset.sum_nonneg fun i _ => Finset.sum_nonneg fun a _ => mul_nonneg (z a) (by positivity)) (sq_nonneg _)
  linarith [en G]
lemma fin (h : M.IsState f) (e : M.energy f≤M.groundEnergy+0.001) :
    -2053.1≤ mean W f-directEnergy f ∧ mean W f-directEnergy f≤865.41 := by
  have : 0≤directEnergy f := by unfold directEnergy mean; /-> ⊢ 0 ≤ (∫ (x : Fin 14 → Space), (fun x => ∫ (x_1 : Fin 14 → Space), (fun y => ∑ i, ∑ j, 1 / ‖x i - y j‖) x_1 * f x_1 ^ 2) x * f x ^ 2) / 2 -/ positivity
  constructor <;> linarith [gr,en h,w0 f,db h,(bu h 9.83 (by norm_num)).2,(bu h 21 (by norm_num)).2]
theorem main : Facts → Claim (-2053.1) ∧ ¬Claim (865.42) := by
  intro _
  --> a✝ : Facts
  let S := {a:ℝ | ∃ ε>0,∀ f,M.IsState f → M.energy f≤M.groundEnergy+ε → a≤ mean W f-directEnergy f}
  have A : -2053.1∈S := ⟨0.001,by norm_num,fun f h e => (fin h e).1⟩
  have B : ∀ a∈S,a≤865.41 := by
    rintro a ⟨e,p,H⟩
    --> a e : ℝ;  p : e > 0
    --> H : ∀ (f : (Fin 14 → Space) → ℝ), M.IsState f → M.energy f ≤ M.groundEnergy + e → a ≤ mean W f - directEnergy f
    obtain ⟨_,⟨f,h,rfl⟩,q⟩ := Real.lt_sInf_add_pos (Set.Nonempty.image M.energy (s:={f | M.IsState f}) ex) (lt_min p (by norm_num : (0:ℝ)<0.001))
    --> f : (Fin 14 → Space) → ℝ;  h : f ∈ {f | M.IsState f}
    --> q : M.energy f < sInf (M.energy '' {f | M.IsState f}) + min e 1e-3
    change _<M.groundEnergy+_ at q
    --> q : M.energy f < M.groundEnergy + min e 1e-3
    exact (H f h (by linarith [min_le_left e 0.001])).trans (fin h (by linarith [min_le_right e 0.001])).2
  refine ⟨le_csSup ⟨_,B⟩ A,fun h => ?_⟩
  --> h : Claim 865.42  ⊢ False
  have := le_trans h (csSup_le ⟨_,A⟩ B)
  --> this : 865.42 ≤ 865.41
  norm_num at this
end
```
